# BeLi₂H⁺: pole strength: bounds proved in Lean

## Problem

I want rigorous lower and upper bounds on the pole strength for removing an electron from the cluster BeLi₂H⁺ with every distance scaled by about 0.75. That is the squared norm of the Dyson spin orbital, so it lies between 0 and 1. The initial state is the lowest with total spin 0 and a wave function that is even under (x, y, z) → (x, -y, z) and even under (x, y, z) → (-x, y, z). The final state has one electron fewer, and is the lowest with total spin 1/2 and a wave function that is even under (x, y, z) → (x, -y, z) and even under (x, y, z) → (-x, y, z). The Hamiltonian is the nonrelativistic Coulomb one, with fixed point nuclei, and the energy includes their repulsion. The Lean file below gives their positions in bohr.

## Result

The exact value is between 0 and 1.000000000000000000000000000000000000000000000000000000000000000000000000000000….

## The claim in Lean 4

```lean
import Mathlib

open MeasureTheory

abbrev Space := EuclideanSpace ℝ (Fin 3)

/-- `N` quantum particles: their masses, their potential energy, and a condition on their wave function. -/
structure Particles (N : ℕ) where
  mass : Fin N → ℝ
  potential : (Fin N → Space) → ℝ
  Allowed : ((Fin N → Space) → ℝ) → Prop

def Particles.IsState {N : ℕ} (S : Particles N) (ψ : (Fin N → Space) → ℝ) : Prop :=
  ContDiff ℝ (⊤ : ℕ∞) ψ ∧ HasCompactSupport ψ ∧ S.Allowed ψ ∧ ∫ x, ψ x ^ 2 = 1

noncomputable def kinetic {N : ℕ} (mass : Fin N → ℝ) (ψ : (Fin N → Space) → ℝ)
    (x : Fin N → Space) : ℝ :=
  ∑ i, ∑ k, fderiv ℝ ψ x (Pi.single i (EuclideanSpace.single k 1)) ^ 2 / (2 * mass i)

noncomputable def Particles.energy {N : ℕ} (S : Particles N) (ψ : (Fin N → Space) → ℝ) : ℝ :=
  ∫ x, (kinetic S.mass ψ x + S.potential x * ψ x ^ 2)

noncomputable def Particles.groundEnergy {N : ℕ} (S : Particles N) : ℝ :=
  sInf (S.energy '' {ψ | S.IsState ψ})

/-- The Pauli principle for electrons, of which the first `up` have spin up and the rest spin down. -/
def Pauli {N : ℕ} (up : ℕ) (ψ : (Fin N → Space) → ℝ) : Prop :=
  ∀ i j : Fin N, i ≠ j → (i.val < up ↔ j.val < up) → ∀ x, ψ (x ∘ Equiv.swap i j) = -ψ x

/-- The Coulomb energy of electrons at `x`, among nuclei given as (charge, position). -/
noncomputable def coulomb {N : ℕ} (nuclei : List (ℝ × Space)) (x : Fin N → Space) : ℝ :=
  ∑ i, ((∑ j ∈ Finset.Iio i, 1 / ‖x i - x j‖) - (nuclei.map fun n => n.1 / ‖x i - n.2‖).sum)

/-- The Coulomb repulsion of the nuclei, with each pair counted once. -/
noncomputable def nuclearRepulsion : List (ℝ × Space) → ℝ
  | [] => 0
  | n :: rest => (rest.map fun m => n.1 * m.1 / ‖n.2 - m.2‖).sum + nuclearRepulsion rest

/-- `N` electrons, `up` of them with spin up, among fixed nuclei. -/
noncomputable def molecule (N up : ℕ) (nuclei : List (ℝ × Space)) : Particles N where
  mass _ := 1
  potential x := coulomb nuclei x + nuclearRepulsion nuclei
  Allowed := Pauli up

/-- The same particles, with a further condition on their wave function. -/
def Particles.restrict {N : ℕ} (S : Particles N) (P : ((Fin N → Space) → ℝ) → Prop) : Particles N :=
  { S with Allowed := fun ψ => S.Allowed ψ ∧ P ψ }

/-- The same particles, with `V` added to their potential energy. -/
def Particles.perturb {N : ℕ} (S : Particles N) (V : (Fin N → Space) → ℝ) : Particles N :=
  { S with potential := fun x => S.potential x + V x }

/-- The energy levels, by the min-max principle. They are counted from 0, with multiplicity. -/
noncomputable def Particles.level {N : ℕ} (S : Particles N) (k : ℕ) : ℝ :=
  sInf {E | ∃ ψ : Fin (k + 1) → (Fin N → Space) → ℝ, ∀ c : Fin (k + 1) → ℝ, ∑ a, c a ^ 2 = 1 →
    S.IsState (∑ a, c a • ψ a) ∧ S.energy (∑ a, c a • ψ a) ≤ E}

noncomputable def mean {N : ℕ} (f ψ : (Fin N → Space) → ℝ) : ℝ :=
  ∫ x, f x * ψ x ^ 2

/-- The value of `A` in the ground state, or its least value if there are several: the lower limit of
`A ψ` as the energy of `ψ` tends to the lowest. -/
noncomputable def Particles.groundValue {N : ℕ} (S : Particles N) (A : ((Fin N → Space) → ℝ) → ℝ) : ℝ :=
  sSup {a | ∃ ε > 0, ∀ ψ, S.IsState ψ → S.energy ψ ≤ S.groundEnergy + ε → a ≤ A ψ}

/-- Fock's condition that the spin can't be raised. With `Pauli up`, it makes the total spin exactly `up - N / 2`. -/
def PureSpin {N : ℕ} (up : ℕ) (ψ : (Fin N → Space) → ℝ) : Prop :=
  ∀ j : Fin N, up ≤ j.val → ∀ x, ψ x = ∑ i : Fin N with i.val < up, ψ (x ∘ Equiv.swap i j)

/-- Applying `g` to all the positions at once multiplies `ψ` by `s`. -/
def HasSign {N : ℕ} (g : Space → Space) (s : ℝ) (ψ : (Fin N → Space) → ℝ) : Prop :=
  ∀ x, ψ (g ∘ x) = s * ψ x

/-- The value of `A` between the lowest states of `S` and `T`: the lower limit of `A ψ φ` as the
energies of `ψ` and `φ` tend to the lowest. -/
noncomputable def transitionValue {N M : ℕ} (S : Particles N) (T : Particles M)
    (A : ((Fin N → Space) → ℝ) → ((Fin M → Space) → ℝ) → ℝ) : ℝ :=
  sSup {a | ∃ ε > 0, ∀ ψ φ, S.IsState ψ → T.IsState φ →
    S.energy ψ ≤ S.groundEnergy + ε → T.energy φ ≤ T.groundEnergy + ε → a ≤ A ψ φ}

noncomputable def nuclei : List (ℝ × Space) :=
  [(4, !₂[0, 0, 1.432]), (3, !₂[0, -2.204, -1.508]), (3, !₂[0, 2.204, -1.508]),
   (1, !₂[0, 0, 3.321])]

noncomputable def before : Particles 10 :=
  (molecule 10 5 nuclei).restrict fun ψ =>
    PureSpin 5 ψ ∧
    HasSign (fun r => !₂[r 0, -r 1, r 2]) 1 ψ ∧
    HasSign (fun r => !₂[-r 0, r 1, r 2]) 1 ψ

noncomputable def after : Particles 9 :=
  (molecule 9 5 nuclei).restrict fun ψ =>
    PureSpin 5 ψ ∧
    HasSign (fun r => !₂[r 0, -r 1, r 2]) 1 ψ ∧
    HasSign (fun r => !₂[-r 0, r 1, r 2]) 1 ψ

noncomputable def quantity : ℝ :=
  transitionValue before after fun ψ φ =>
    5 * ∫ r : Space, (∫ x, φ x * ψ (Fin.snoc x r)) ^ 2

def Claim (bound : ℝ) : Prop :=
  bound ≤ quantity
```

No numerical facts are assumed, so `Facts` below is just `True`.

## Proof

Comments that start with `-->` or `/->` are Lean's own output: what is new in the first goal and its hypotheses before the next tactic, apart from very long entries. In them, … is a subterm that hasn't changed since that goal or hypothesis was last shown.

```lean
-- Left out here: 733 repetitive declarations (Config, unit, unitOf, …, rdm₁_add_rdm₁_le).
section
open QM in
lemma pole (ψ : Config 10 → ℝ) (φ : Config 9 → ℝ) (h : before.IsState ψ) (k : after.IsState φ) :
  5 * ∫ r : Space, (∫ x, φ x * ψ (Fin.snoc x r)) ^ 2 ≤ 1 := by
 have a := (Test.mk h.1 h.2.1).rapid
 --> a : Rapid ψ
 have b := (Test.mk k.1 k.2.1).rapid
 --> b : Rapid φ
 have P : Pauli 5 ψ := h.2.2.1.1
 let d := fun r : Space => ∫ x, φ x * ψ (Fin.snoc x r)
 have c : Continuous fun p : Space × Config 9 => ψ (Fin.snoc p.2 p.1) :=
  h.1.continuous.comp (by fun_prop)
 have bi := (FockSpace.tame b).2
 --> bi : Integrable φ volume
 have R : Rapid d := by
  refine ⟨((k.1.continuous.comp continuous_snd).mul c).stronglyMeasurable.integral_prod_right'.measurable, fun n => ?_⟩
  --> n : ℕ  ⊢ ∃ C, ∀ (x : Space), (1 + ‖x‖) ^ n * |d x| ≤ C
  obtain ⟨C,H⟩ := a.decay n
  --> C : ℝ;  H : ∀ (x : Fin 10 → Space), (1 + ‖x‖) ^ n * |ψ x| ≤ C
  refine ⟨∫ x, |φ x| * C, fun r => ?_⟩
  --> r : Space  ⊢ (1 + ‖r‖) ^ n * |d r| ≤ ∫ (x : Config 9), |φ x| * C
  refine (mul_le_mul_of_nonneg_left abs_integral_le_integral_abs (by positivity)).trans ?_
  --> ⊢ (1 + ‖r‖) ^ n * ∫ (a : Config 9), |φ a * ψ (Fin.snoc a r)| ≤ ∫ (x : Config 9), |φ x| * C
  rw [← integral_const_mul]
  --> ⊢ ∫ (a : Config 9), (1 + ‖r‖) ^ n * |φ a * ψ (Fin.snoc a r)| ≤ ∫ (x : Config 9), |φ x| * C
  refine integral_mono_of_nonneg (.of_forall fun x => by positivity) (bi.abs.mul_const C) (.of_forall fun x => ?_)
  --> x : Config 9  ⊢ (fun a => (1 + ‖r‖) ^ n * |φ a * ψ (Fin.snoc a r)|) x ≤ (fun x => |φ x| * C) x
  have l : ‖r‖ ≤ ‖(Fin.snoc x r : Config 10)‖ := by
   simpa only [Fin.snoc_last] using norm_le_pi_norm (Fin.snoc x r : Config 10) (Fin.last 9)
  dsimp only
  --> ⊢ (1 + ‖r‖) ^ n * |φ x * ψ (Fin.snoc x r)| ≤ |φ x| * C
  rw [abs_mul,mul_left_comm]
  --> ⊢ |φ x| * ((1 + ‖r‖) ^ n * |ψ (Fin.snoc x r)|) ≤ |φ x| * C
  exact mul_le_mul_of_nonneg_left (le_trans (by gcongr) (H (Fin.snoc x r))) (abs_nonneg _)
 have di := (FockSpace.tame R).2
 --> di : Integrable d volume
 have W : Weight d := ⟨0, by simpa using di⟩
 have e : ∫ x, φ x * reduce (Fin.last 9) d ψ x = ∫ r, d r ^ 2 := by
  obtain ⟨C,H⟩ := a.decay 0
  --> C : ℝ;  H : ∀ (x : Fin 10 → Space), (1 + ‖x‖) ^ 0 * |ψ x| ≤ C
  have I := (di.mul_prod bi).mul_bdd (c := C) c.aestronglyMeasurable (.of_forall fun p => by simpa using H _)
  --> I : Integrable (fun x => d x.1 * φ x.2 * ψ (Fin.snoc x.2 x.1)) (volume.prod volume)
  have J := integral_integral_swap (f := fun r x => d r * φ x * ψ (Fin.snoc x r)) I
  --> J : ∫ (x : Space), ∫ (y : Config 9), d x * φ y * ψ (Fin.snoc y x) ∂volume ∂volume = ∫ (y : Config 9), ∫ (x : Space), d x * φ y * ψ (Fin.snoc y x) ∂volume ∂volume
  refine Eq.trans ?_ (J.symm.trans ?_)
  --> ⊢ … = ∫ (y : Config 9), ∫ (x : Space), d x * φ y * ψ (Fin.snoc y x) ∂volume ∂volume
  · simp only [reduce,Fin.insertNth_last',mul_comm (d _) (φ _),mul_assoc,integral_const_mul]
  --> ⊢ ∫ (x : Space), ∫ (y : Config 9), d x * φ y * ψ (Fin.snoc y x) ∂volume ∂volume = ∫ (r : Space), d r ^ 2
  · simp only [mul_assoc,integral_const_mul,sq,d]
 have s (i : Fin 10) (hi : 5 ≤ i.val) (n : i ≠ 9) : rdm₁ ψ i d d = rdm₁ ψ 9 d d := by
  have p := P i 9 n (by omega)
  --> p : ∀ (x : Fin 10 → Space), ψ (x ∘ ⇑(Equiv.swap i 9)) = -ψ x
  unfold rdm₁
  --> ⊢ ∫ (x : Config 10), d (x i) * ψ x * ∫ (y : Space), d y * ψ (Function.update x i y) = ∫ (x : Config 10), d (x 9) * ψ x * ∫ (y : Space), d y * ψ (Function.update x 9 y)
  rw [← (volume_measurePreserving_piCongrLeft (fun _ : Fin 10 => Space) (Equiv.swap i 9)).symm.integral_comp']
  --> ⊢ ∫ (x : Fin 10 → Space), d ((MeasurableEquiv.piCongrLeft (fun x => Space) (Equiv.swap i 9)).symm x i) * ψ ((MeasurableEquiv.piCongrLeft (fun x => Space) (Equiv.swap i 9)).symm x) * ∫ (y : Space), d y * ψ (Function.update ((MeasurableEquiv.piCongrLeft (fun x => Space) (Equiv.swap i 9)).symm x) i y) = …
  congr 1; funext x
  --> x : Fin 10 → Space
  --> ⊢ d ((MeasurableEquiv.piCongrLeft (fun x => Space) (Equiv.swap i 9)).symm x i) * ψ ((MeasurableEquiv.piCongrLeft (fun x => Space) (Equiv.swap i 9)).symm x) * ∫ (y : Space), d y * ψ (Function.update ((MeasurableEquiv.piCongrLeft (fun x => Space) (Equiv.swap i 9)).symm x) i y) = d (x 9) * ψ x * ∫ (y : Space), d y * ψ (Function.update x 9 y)
  change d (x (Equiv.swap i 9 i)) * ψ (x ∘ Equiv.swap i 9) * (∫ y, d y * ψ (Function.update (x ∘ Equiv.swap i 9) i y)) = _
  --> ⊢ d (x ((Equiv.swap i 9) i)) * ψ (x ∘ ⇑(Equiv.swap i 9)) * ∫ (y : Space), d y * ψ (Function.update (x ∘ ⇑(Equiv.swap i 9)) i y) = …
  have u (y) : Function.update (x ∘ Equiv.swap i 9) i y = Function.update x 9 y ∘ Equiv.swap i 9 := by
   simp [Function.update_comp_equiv]
  simp [u,p,integral_neg]
 have o := spinRdm₁_le 1 P a R
 --> o : spinRdm₁ 5 ψ 1 d d ≤ (∫ (y : Space), d y ^ 2) * ∫ (x : Config 10), ψ x ^ 2
 rw [spinRdm₁,show Finset.univ.filter (fun i : Fin 10 => spin 5 i = 1) = {5,6,7,8,9} by decide,h.2.2.2] at o
 --> o : ∑ i ∈ {5, 6, 7, 8, 9}, rdm₁ ψ i d d ≤ (∫ (y : Space), d y ^ 2) * 1
 simp [s 5 (by decide) (by decide),s 6 (by decide) (by decide),s 7 (by decide) (by decide),s 8 (by decide) (by decide)] at o
 --> o : rdm₁ ψ 9 d d + (rdm₁ ψ 9 d d + (rdm₁ ψ 9 d d + (rdm₁ ψ 9 d d + rdm₁ ψ 9 d d))) ≤ ∫ (y : Space), d y ^ 2
 have T := a.reduce W (Fin.last 9)
 --> T : Rapid (reduce (Fin.last 9) d ψ)
 have q := cauchy_schwarz (μ := volume) (f := φ) (g := reduce (Fin.last 9) d ψ)
  ((memLp_two_iff_integrable_sq b.measurable.aestronglyMeasurable).2 (by fun_prop))
  ((memLp_two_iff_integrable_sq T.measurable.aestronglyMeasurable).2 (by fun_prop))
 --> q : (∫ (x : Config 9), φ x * reduce (Fin.last 9) d ψ x) ^ 2 ≤ (∫ (x : Config 9), φ x ^ 2) * ∫ (x : Config 9), reduce (Fin.last 9) d ψ x ^ 2
 have t : rdm₁ ψ 9 d d = _ := rdm₁_eq_reduce a W W (Fin.last 9)
 --> t : rdm₁ ψ 9 d d = ∫ (z : Config 9), reduce (Fin.last 9) d ψ z * reduce (Fin.last 9) d ψ z
 simp only [← sq] at t
 --> t : rdm₁ ψ 9 d d = ∫ (z : Config 9), reduce (Fin.last 9) d ψ z ^ 2
 rw [e,k.2.2.2,← t] at q
 --> q : (∫ (r : Space), d r ^ 2) ^ 2 ≤ 1 * rdm₁ ψ 9 d d
 change 5 * ∫ r, d r ^ 2 ≤ 1
 nlinarith
lemma box (S : Set ℝ) (z : 0 ∈ S) (h : ∀ a ∈ S, 1 < a → ∀ b, b ∈ S) : 0 ≤ sSup S ∧ sSup S ≤ 1 := by
 by_cases B : BddAbove S
 --> B : BddAbove S
 · refine ⟨le_csSup B z,csSup_le ⟨0,z⟩ fun a m => not_lt.1 fun l => ?_⟩
   --> a : ℝ;  m : a ∈ S;  l : 1 < a  ⊢ False
   linarith [le_csSup B (h a m l (sSup S+1))]
 --> B : ¬BddAbove S
 · simp [Real.sSup_of_not_bddAbove B]
lemma both : 0 ≤ quantity ∧ quantity ≤ 1 := by
 apply box
 · exact ⟨1,one_pos,fun _ _ _ _ _ _ => by positivity⟩
 · rintro a ⟨e,p,H⟩ l b
   exact ⟨e,p,fun x y h k u v => absurd ((H x y h k u v).trans (pole x y h k)) l.not_ge⟩
theorem main : Facts → Claim (0) ∧ ¬Claim (1.0000000000000000000000000000000000000000000000000000000000000000000000000000000000000000000000000001) :=
 fun _ => ⟨both.1,fun h => absurd (le_trans h both.2) (by norm_num)⟩
end
```
